# Two isomers of BeLiNH: bounds proved in Lean

## Problem

I want rigorous lower and upper bounds on the ground-state energy of BeLiNH at a geometry A minus that at a geometry B, in hartree. A is the radical BeLiNH (SMILES [Li][N][BeH]). B is the cluster BeLiNH. The Hamiltonian is the nonrelativistic Coulomb one, with fixed point nuclei, and each energy includes their repulsion. The Lean file below gives their positions in bohr. Each energy is the infimum over states of every spin.

## Result

The exact value is between -40.326 and 41.410.

## The claim in Lean 4

```lean
import Mathlib

open MeasureTheory

abbrev Space := EuclideanSpace ℝ (Fin 3)

/-- `N` quantum particles: their masses, their potential energy, and a condition on their wave function. -/
structure Particles (N : ℕ) where
  mass : Fin N → ℝ
  potential : (Fin N → Space) → ℝ
  Allowed : ((Fin N → Space) → ℝ) → Prop

def Particles.IsState {N : ℕ} (S : Particles N) (ψ : (Fin N → Space) → ℝ) : Prop :=
  ContDiff ℝ (⊤ : ℕ∞) ψ ∧ HasCompactSupport ψ ∧ S.Allowed ψ ∧ ∫ x, ψ x ^ 2 = 1

noncomputable def kinetic {N : ℕ} (mass : Fin N → ℝ) (ψ : (Fin N → Space) → ℝ)
    (x : Fin N → Space) : ℝ :=
  ∑ i, ∑ k, fderiv ℝ ψ x (Pi.single i (EuclideanSpace.single k 1)) ^ 2 / (2 * mass i)

noncomputable def Particles.energy {N : ℕ} (S : Particles N) (ψ : (Fin N → Space) → ℝ) : ℝ :=
  ∫ x, (kinetic S.mass ψ x + S.potential x * ψ x ^ 2)

noncomputable def Particles.groundEnergy {N : ℕ} (S : Particles N) : ℝ :=
  sInf (S.energy '' {ψ | S.IsState ψ})

/-- The Pauli principle for electrons, of which the first `up` have spin up and the rest spin down. -/
def Pauli {N : ℕ} (up : ℕ) (ψ : (Fin N → Space) → ℝ) : Prop :=
  ∀ i j : Fin N, i ≠ j → (i.val < up ↔ j.val < up) → ∀ x, ψ (x ∘ Equiv.swap i j) = -ψ x

/-- The Coulomb energy of electrons at `x`, among nuclei given as (charge, position). -/
noncomputable def coulomb {N : ℕ} (nuclei : List (ℝ × Space)) (x : Fin N → Space) : ℝ :=
  ∑ i, ((∑ j ∈ Finset.Iio i, 1 / ‖x i - x j‖) - (nuclei.map fun n => n.1 / ‖x i - n.2‖).sum)

/-- The Coulomb repulsion of the nuclei, with each pair counted once. -/
noncomputable def nuclearRepulsion : List (ℝ × Space) → ℝ
  | [] => 0
  | n :: rest => (rest.map fun m => n.1 * m.1 / ‖n.2 - m.2‖).sum + nuclearRepulsion rest

/-- `N` electrons, `up` of them with spin up, among fixed nuclei. -/
noncomputable def molecule (N up : ℕ) (nuclei : List (ℝ × Space)) : Particles N where
  mass _ := 1
  potential x := coulomb nuclei x + nuclearRepulsion nuclei
  Allowed := Pauli up

/-- The same particles, with a further condition on their wave function. -/
def Particles.restrict {N : ℕ} (S : Particles N) (P : ((Fin N → Space) → ℝ) → Prop) : Particles N :=
  { S with Allowed := fun ψ => S.Allowed ψ ∧ P ψ }

/-- The same particles, with `V` added to their potential energy. -/
def Particles.perturb {N : ℕ} (S : Particles N) (V : (Fin N → Space) → ℝ) : Particles N :=
  { S with potential := fun x => S.potential x + V x }

/-- The energy levels, by the min-max principle. They are counted from 0, with multiplicity. -/
noncomputable def Particles.level {N : ℕ} (S : Particles N) (k : ℕ) : ℝ :=
  sInf {E | ∃ ψ : Fin (k + 1) → (Fin N → Space) → ℝ, ∀ c : Fin (k + 1) → ℝ, ∑ a, c a ^ 2 = 1 →
    S.IsState (∑ a, c a • ψ a) ∧ S.energy (∑ a, c a • ψ a) ≤ E}

noncomputable def mean {N : ℕ} (f ψ : (Fin N → Space) → ℝ) : ℝ :=
  ∫ x, f x * ψ x ^ 2

/-- The value of `A` in the ground state, or its least value if there are several: the lower limit of
`A ψ` as the energy of `ψ` tends to the lowest. -/
noncomputable def Particles.groundValue {N : ℕ} (S : Particles N) (A : ((Fin N → Space) → ℝ) → ℝ) : ℝ :=
  sSup {a | ∃ ε > 0, ∀ ψ, S.IsState ψ → S.energy ψ ≤ S.groundEnergy + ε → a ≤ A ψ}

noncomputable def geometryA : List (ℝ × Space) :=
  [(3, !₂[0, 0, 3.789]), (7, !₂[0, 0, 0.453]), (4, !₂[0, 0, -2.402]),
   (1, !₂[0, 0, -4.929])]

noncomputable def geometryB : List (ℝ × Space) :=
  [(3, !₂[-2.988, -0.993, 0]), (7, !₂[-0.025, 0.618, 0]), (4, !₂[2.278, -0.973, 0]),
   (1, !₂[0.03, 2.548, 0])]

noncomputable def quantity : ℝ :=
  (molecule 15 8 geometryA).groundEnergy
    - (molecule 15 8 geometryB).groundEnergy

def Claim (bound : ℝ) : Prop :=
  bound ≤ quantity
```

## Numerical facts

These assertions were checked in ball arithmetic. The proof assumes them, as the proposition `Facts` about exact real numbers, with their definitions in the namespace `Numerics`. A body of `...` stands for an array in the certificate.

```python
# Left out here: 62 repetitive lines, which define qm_gauss_derivative, qm_gauss_coefficient, qm_boys_down, qm_hermite_coulomb, qm_expansion, qm_product, qm_overlap, qm_slopes, qm_triple.

def ZZ(a:Nat)->Real: return (real(3) if a==0 else real(7) if a==1 else real(4) if a==2 else real(1))
def XX(g:Nat,a:Nat,k:Nat)->Real: return (((real(0) if k==0 else real(0) if k==1 else real(3.789)) if a==0 else (real(0) if k==0 else real(0) if k==1 else real(0.453)) if a==1 else (real(0) if k==0 else real(0) if k==1 else real(-2.402)) if a==2 else (real(0) if k==0 else real(0) if k==1 else real(-4.929))) if g==0 else ((real(-2.988) if k==0 else real(-0.993) if k==1 else real(0)) if a==0 else (real(-0.025) if k==0 else real(0.618) if k==1 else real(0)) if a==1 else (real(2.278) if k==0 else real(-0.973) if k==1 else real(0)) if a==2 else (real(0.03) if k==0 else real(2.548) if k==1 else real(0))))
def nr(g:Nat)->Real: return sum(ZZ(a)*ZZ(b)/sqrt(sum((XX(g,a,k)-XX(g,b,k))**2  for k in range(3)))  for a in range(4)  for b in range(a))

def ex(g:Nat,p:Nat)->Real: ...
def ce(g:Nat,p:Nat,k:Nat)->Real: ...
def co(g:Nat,s:Nat,i:Nat,p:Nat)->Real: ...
def ov(g:Nat,p:Nat,q:Nat,k:Nat)->Real: return qm_overlap(ex(g,p),ce(g,p,k),0,ex(g,q),ce(g,q,k),0)
@table(2,60,60)
def SS(g:Nat,p:Nat,q:Nat)->Real: return prod(ov(g,p,q,k)  for k in range(3))
@table(2,60,60,3)
def pr(g:Nat,p:Nat,q:Nat,k:Nat)->Real: return qm_product(ex(g,p),ce(g,p,k),0,ex(g,q),ce(g,q,k),0,0)
@table(2,60,60,3)
def pc(g:Nat,p:Nat,q:Nat,k:Nat)->Real: return (ex(g,p)*ce(g,p,k)+ex(g,q)*ce(g,q,k))/(ex(g,p)+ex(g,q))
def hs(g:Nat,p:Nat,q:Nat,x:Real)->Real: return pr(g,p,q,0)*(pr(g,p,q,1)*(pr(g,p,q,2)*x))
def ee(g:Nat,p:Nat,q:Nat)->Real: return ex(g,p)+ex(g,q)
def nu(g:Nat,p:Nat,q:Nat,a:Nat)->Real: return 2*pi/ee(g,p,q)*hs(g,p,q,qm_hermite_coulomb(ee(g,p,q),0,0,0,pc(g,p,q,0)-XX(g,a,0),pc(g,p,q,1)-XX(g,a,1),pc(g,p,q,2)-XX(g,a,2)))
def er(g:Nat,p:Nat,q:Nat,r:Nat,s:Nat)->Real: return 2*pi**2*sqrt(pi/(ee(g,p,q)+ee(g,r,s)))/(ee(g,p,q)*ee(g,r,s))*hs(g,p,q,hs(g,r,s,qm_hermite_coulomb(ee(g,p,q)*ee(g,r,s)/(ee(g,p,q)+ee(g,r,s)),0,0,0,pc(g,p,q,0)-pc(g,r,s,0),pc(g,p,q,1)-pc(g,r,s,1),pc(g,p,q,2)-pc(g,r,s,2))))
def hh(g:Nat,p:Nat,q:Nat)->Real: return sum(prod(qm_slopes(ex(g,p),ce(g,p,j),0,ex(g,q),ce(g,q,j),0) if j==k else ov(g,p,q,j)  for j in range(3))/2  for k in range(3))-sum(ZZ(a)*nu(g,p,q,a)  for a in range(4))
@table(2,2,8,8)
def WW(g:Nat,s:Nat,i:Nat,j:Nat)->Real: return sum(co(g,s,j,p)*sum(SS(g,p,q)*co(g,s,i,q)  for q in range(60))  for p in range(60))-sum(WW(g,s,k,j)*WW(g,s,k,i)/WW(g,s,k,k)  for k in range(i))
@table(2,2,8,60)
def UU(g:Nat,s:Nat,i:Nat,p:Nat)->Real: return (co(g,s,i,p)-sum(WW(g,s,k,i)/sqrt(WW(g,s,k,k))*UU(g,s,k,p)  for k in range(i)))/sqrt(WW(g,s,i,i))
@table(2,60,60)
def PP(g:Nat,p:Nat,q:Nat)->Real: return sum(UU(g,0,i,p)*UU(g,0,i,q)  for i in range(8))
@table(2,60,60)
def QQ(g:Nat,p:Nat,q:Nat)->Real: return sum(UU(g,1,i,p)*UU(g,1,i,q)  for i in range(7))
def upp(g:Nat)->Real: return nr(g)+sum((PP(g,p,q)+QQ(g,p,q))*hh(g,p,q)  for p in range(60)  for q in range(60))+sum(((PP(g,p,q)+QQ(g,p,q))*(PP(g,r,s)+QQ(g,r,s))-PP(g,p,s)*PP(g,q,r)-QQ(g,p,s)*QQ(g,q,r))*er(g,p,q,r,s)  for p in range(60)  for q in range(60)  for r in range(60)  for s in range(60))/2
assert all(0<ex(g,p)  for g in range(2)  for p in range(60))
assert all(0<WW(g,s,i,i)  for g in range(2)  for s in range(2)  for i in range(8))

def par(g:Nat,i:Nat)->Real: ...
def edge(g:Nat,a:Nat,i:Nat)->Real: ...
def nb(a:Nat)->Nat: return 700 if a==1 else 300
def sc(m:Real,r:Real)->Real: return 2*m/sqrt(pi)*boys(0,m**2*r**2)
def th(a:Real,r:Real)->Real: return pi/2*exp(-a*r**2)
def sn(a:Real,r:Real)->Real: return sin(th(a,r))**2
@table(2,4,4)
def DD(g:Nat,a:Nat,b:Nat)->Real: return 0 if a==b else sqrt(sum((XX(g,a,k)-XX(g,b,k))**2  for k in range(3)))
@table(2,4,701)
def sL(g:Nat,a:Nat,i:Nat)->Real: return sn(par(g,4+a),edge(g,a,i+1)) if i<nb(a) else 0
@table(2,4,701)
def sH(g:Nat,a:Nat,i:Nat)->Real: return 1 if i==0 else sn(par(g,4+a),edge(g,a,i))
@table(2,4,701)
def uL(g:Nat,a:Nat,i:Nat)->Real: return par(g,8+a)*(sc(1/sqrt(par(g,16)+par(g,12+a)),edge(g,a,i+1)) if i<nb(a) else 0)
def lH(g:Nat,a:Nat,i:Nat)->Real: return edge(g,a,i+1)**2*th(par(g,4+a),edge(g,a,i)) if i<nb(a) else pi/2/par(g,4+a)
@table(2,4,701)
def bH(g:Nat,a:Nat,i:Nat)->Real: return sH(g,a,i)*(par(g,a)**2/8)+2*par(g,4+a)**2*(th(par(g,4+a),edge(g,a,i))*lH(g,a,i))
def kk(g:Nat,a:Nat,i:Nat,p:Real)->Real: return p*sL(g,a,i)*par(g,a)-ZZ(a)
def dv(g:Nat,a:Nat,i:Nat,k:Real)->Real: return (k/edge(g,a,i+1) if i<nb(a) else 0) if 0<=k else k/edge(g,a,i)
def tm(g:Nat,a:Nat,i:Nat,p:Real,q:Real)->Real: return dv(g,a,i,kk(g,a,i,p))-q*bH(g,a,i)+uL(g,a,i)
def inn(g:Nat,i:Nat,j:Nat,k:Nat,p:Real,q:Real,t:Real)->Real: return 1 if all(not (((nb(1)<=l or edge(g,3,i)<=edge(g,1,l+1)+DD(g,3,1)+0.0000001) and (nb(3)<=i or edge(g,1,l)<=edge(g,3,i+1)+DD(g,3,1)+0.0000001) and (nb(3)<=i or nb(1)<=l or DD(g,3,1)<=edge(g,3,i+1)+edge(g,1,l+1)+0.0000001)) and ((nb(1)<=l or edge(g,2,j)<=edge(g,1,l+1)+DD(g,2,1)+0.0000001) and (nb(2)<=j or edge(g,1,l)<=edge(g,2,j+1)+DD(g,2,1)+0.0000001) and (nb(2)<=j or nb(1)<=l or DD(g,2,1)<=edge(g,2,j+1)+edge(g,1,l+1)+0.0000001)) and ((nb(1)<=l or edge(g,0,k)<=edge(g,1,l+1)+DD(g,0,1)+0.0000001) and (nb(0)<=k or edge(g,1,l)<=edge(g,0,k+1)+DD(g,0,1)+0.0000001) and (nb(0)<=k or nb(1)<=l or DD(g,0,1)<=edge(g,0,k+1)+edge(g,1,l+1)+0.0000001))) or ((0<edge(g,1,l) or 0<=kk(g,1,l,p)) and par(g,17)<=t+tm(g,1,l,p,q))  for l in range(701)) else 0
def de(g:Nat)->Real: return sum(par(g,8+a)*sc(1/sqrt(par(g,12+a)+par(g,12+b)),DD(g,a,b))*par(g,8+b)  for a in range(4)  for b in range(4))/2
def cst(g:Nat)->Real: return nr(g)-de(g)-15*(1/sqrt(2*pi*par(g,16)))+15*par(g,17)
def low(g:Nat)->Real: return cst(g)-sum(3/4*par(g,a)**2  for a in range(4))
assert all(0<par(g,i)  for g in range(2)  for i in range(17))
assert all(edge(g,a,0)==0  for g in range(2)  for a in range(4))
assert all((0<edge(g,3,i) or 0<=kk(g,3,i,1)) and (all(not ((nb(2)<=j or edge(g,3,i)<=edge(g,2,j+1)+DD(g,3,2)+0.0000001) and (nb(3)<=i or edge(g,2,j)<=edge(g,3,i+1)+DD(g,3,2)+0.0000001) and (nb(3)<=i or nb(2)<=j or DD(g,3,2)<=edge(g,3,i+1)+edge(g,2,j+1)+0.0000001)) or ((0<edge(g,2,j) or 0<=kk(g,2,j,1*(1-sH(g,3,i)))) and (all(not (((nb(0)<=k or edge(g,3,i)<=edge(g,0,k+1)+DD(g,3,0)+0.0000001) and (nb(3)<=i or edge(g,0,k)<=edge(g,3,i+1)+DD(g,3,0)+0.0000001) and (nb(3)<=i or nb(0)<=k or DD(g,3,0)<=edge(g,3,i+1)+edge(g,0,k+1)+0.0000001)) and ((nb(0)<=k or edge(g,2,j)<=edge(g,0,k+1)+DD(g,2,0)+0.0000001) and (nb(2)<=j or edge(g,0,k)<=edge(g,2,j+1)+DD(g,2,0)+0.0000001) and (nb(2)<=j or nb(0)<=k or DD(g,2,0)<=edge(g,2,j+1)+edge(g,0,k+1)+0.0000001))) or ((0<edge(g,0,k) or 0<=kk(g,0,k,1*(1-sH(g,3,i))*(1-sH(g,2,j)))) and 0<inn(g,i,j,k,1*(1-sH(g,3,i))*(1-sH(g,2,j))*(1-sH(g,0,k)),1*(1-sL(g,3,i))*(1-sL(g,2,j))*(1-sL(g,0,k)),tm(g,3,i,1,1)+tm(g,2,j,1*(1-sH(g,3,i)),1*(1-sL(g,3,i)))+tm(g,0,k,1*(1-sH(g,3,i))*(1-sH(g,2,j)),1*(1-sL(g,3,i))*(1-sL(g,2,j)))))  for k in range(301))))  for j in range(301)))  for g in range(2)  for i in range(301))
assert all(0<=edge(g,a,i)  for g in range(2)  for a in range(4)  for i in range(701))

assert -40.326<low(0)-upp(1)
assert upp(0)-low(1)<41.410
```

The certificate's arrays, by value or by size: ex: 2 × 60; ce: 2 × 60 × 3; co: 2 × 2 × 60 × 60; par: 2 × 18; edge: 2 × 4 × 1002.

## Proof

Comments that start with `-->` or `/->` are Lean's own output: what is new in the first goal and its hypotheses before the next tactic, apart from very long entries. In them, … is a subterm that hasn't changed since that goal or hypothesis was last shown.

```lean
-- Left out here: 1299 repetitive declarations (Config, unit, unitOf, …, radialSturmian_spectrum).
section
open QM Numerics in
noncomputable def mol (g:ℕ) := molecule 15 8 (nucleiOf 4 ZZ (XX g))
open Numerics in
noncomputable def RR (g a:ℕ):Space := !₂[XX g a 0,XX g a 1,XX g a 2]
end

-- Module U
def U.Facts : Prop :=
  (∀ «g» : ℕ, «g» < (2 : ℕ) → (∀ «p» : ℕ, «p» < (60 : ℕ) → ((0 : ℝ) < (Numerics.«ex» «g» «p»)))) ∧
  (∀ «g» : ℕ, «g» < (2 : ℕ) → (∀ «s» : ℕ, «s» < (2 : ℕ) → (∀ «i» : ℕ, «i» < (8 : ℕ) → ((0 : ℝ) < (Numerics.«WW» «g» «s» «i» «i»))))) ∧
  True
section
section
open QM Numerics Finset
noncomputable def bas (g p:ℕ) := gto (ex g p) (.toLp 2 fun k=>ce g p k) (fun _=>0)
theorem upper (h:U.Facts) (g:ℕ) (hg:g<2):(mol g).groundEnergy≤upp g := by
  have e:=h.1 g hg
  --> e : ∀ p < 60, 0 < ex g p
  have t:∀p<60,Trial (bas g p):=fun p hp=>by
    --> p : ℕ;  hp : p < 60  ⊢ Trial (bas g p)
    have:=e p hp
    --> this : 0 < ex g p
    unfold bas; /-> ⊢ Trial (gto (ex g p) (WithLp.toLp 2 fun k => ce g p ↑k) fun x => 0) -/ fun_prop (disch:=assumption)
  have ep {p q} (a:p<60) (b:q<60):=add_pos (e p a) (e q b)
  --> ep : ∀ {p q : ℕ}, p < 60 → q < 60 → 0 < ex g p + ex g q
  have o (s) (hs:s<2) (n) (hn:n≤8):Orbitals n (combine 60 (bas g) (UU g s)):=by
    refine orbitals_of_gramSchmidt t (SS g) (co g s) (WW g s) ?_ ?_ ?_ fun i hi=>h.2.1 g hg s hs i (by omega)
    --> ⊢ ∀ p < 60, ∀ q < 60, ∫ (y : Space), bas g p y * bas g q y = SS g p q
    · intro p a q b; rw [bas,bas,gto_overlap (ep a b),SS,prod_range];/-> p : ℕ;  a : p < 60;  q : ℕ;  b : q < 60  ⊢ ∏ k, qm_overlap (ex g p) ((WithLp.toLp 2 fun k => ce g p ↑k).ofLp k) 0 (ex g q) ((WithLp.toLp 2 fun k => ce g q ↑k).ofLp k) 0 = ∏ i, ov g p q ↑i -/ rfl
    --> ⊢ ∀ j < n, ∀ i ≤ j, WW g s i j = ∑ p ∈ range 60, co g s j p * ∑ q ∈ range 60, SS g p q * co g s i q - ∑ k ∈ range i, WW g s k j * WW g s k i / WW g s k k
    · intro j _ i _; rw [WW];try simp only [Finset.sum_range]
    --> ⊢ ∀ (i p : ℕ), UU g s i p = (co g s i p - ∑ k ∈ range i, WW g s k i / √(WW g s k k) * UU g s k p) / √(WW g s i i)
    · intro i p; rw [UU];try simp only [Finset.sum_range]
  have A:=o 0 (by omega) 8 le_rfl
  --> A : Orbitals 8 (combine 60 (bas g) (UU g 0))
  have B:=o 1 (by omega) 7 (by omega)
  --> B : Orbitals 7 (combine 60 (bas g) (UU g 1))
  obtain ⟨a,b,c⟩:=occupy_spec (N:=15) A B rfl
  --> a : Trial (occupy 15 8 (combine 60 (bas g) (UU g 0)) (combine 60 (bas g) (UU g 1)))
  --> b : Pauli 8 (occupy 15 8 (combine 60 (bas g) (UU g 0)) (combine 60 (bas g) (UU g 1)))
  --> c : ∫ (x : Config 15), occupy 15 8 (combine 60 (bas g) (UU g 0)) (combine 60 (bas g) (UU g 1)) x ^ 2 = 1
  refine (regular_molecule _ _ _).groundEnergy_le (Smoothable.admits (smoothable_pauli 8) a b) (by rw [c];simp) (le_of_eq ?_)
  --> ⊢ (molecule 15 8 (nucleiOf 4 ZZ (XX g))).energy (occupy 15 8 (combine 60 (bas g) (UU g 0)) (combine 60 (bas g) (UU g 1))) = upp g * ∫ (x : Config 15), occupy 15 8 (combine 60 (bas g) (UU g 0)) (combine 60 (bas g) (UU g 1)) x ^ 2
  rw [c,mul_one,←form_self,(elements_molecule _ _ _).density (P:=PP g) (Q:=QQ g) t A B rfl (fun _ _=>rfl) (fun _ _=>rfl),upp]
  refine congrArg₂ _ (congrArg₂ _ nuclearRepulsion_nucleiOf ?_) (congrArg (·/(2:ℝ)) ?_)
  --> ⊢ ∑ p ∈ range 60, ∑ q ∈ range 60, (PP g p q + QQ g p q) * form₁ (fun y => -(List.map (fun n => n.1 / ‖y - n.2‖) (nucleiOf 4 ZZ (XX g))).sum) (bas g p) (bas g q) = ∑ p ∈ range 60, ∑ q ∈ range 60, (PP g p q + QQ g p q) * hh g p q
  · refine sum_congr rfl fun p hp=>sum_congr rfl fun q hq=>congrArg _ ?_
    --> p : ℕ;  hp : p ∈ range 60;  q : ℕ;  hq : q ∈ range 60  ⊢ … = hh g p q
    rw [mem_range] at hp hq
    --> hp : p < 60;  hq : q < 60
    have t1:=t p hp
    --> t1 : Trial (bas g p)
    have t2:=t q hq
    --> t2 : Trial (bas g q)
    simp only [sum_nucleiOf]
    --> ⊢ form₁ (fun y => -∑ x ∈ range 4, ZZ x / ‖y - !₂[XX g x 0, XX g x 1, XX g x 2]‖) (bas g p) (bas g q) = hh g p q
    rw [form₁_eq (by fun_prop) t1 t2,hh,sub_eq_add_neg]
    --> ⊢ ∑ k, (∫ (x : Space), pd (unit k) (bas g p) x * pd (unit k) (bas g q) x) / 2 + ∫ (x : Space), (-∑ x_1 ∈ range 4, ZZ x_1 / ‖x - !₂[XX g x_1 0, XX g x_1 1, XX g x_1 2]‖) * (bas g p x * bas g q x) = ∑ k ∈ range 3, (∏ j ∈ range 3, if j = k then qm_slopes (ex g p) (ce g p j) 0 (ex g q) (ce g q j) 0 else ov g p q j) / 2 + -∑ a ∈ range 4, ZZ a * nu g p q a
    refine congrArg₂ _ ?_ ?_
    --> ⊢ ∑ k, (∫ (x : Space), pd (unit k) (bas g p) x * pd (unit k) (bas g q) x) / 2 = ∑ k ∈ range 3, (∏ j ∈ range 3, if j = k then qm_slopes (ex g p) (ce g p j) 0 (ex g q) (ce g q j) 0 else ov g p q j) / 2
    · simp only [bas,gto_slopes (ep hp hq),Finset.sum_range,prod_range,Fin.val_inj,ov]
    --> ⊢ … = -∑ a ∈ range 4, ZZ a * nu g p q a
    simp only [neg_mul,integral_neg,sum_mul]
    --> ⊢ -∫ (a : Space), ∑ i ∈ range 4, ZZ i / ‖a - !₂[XX g i 0, XX g i 1, XX g i 2]‖ * (bas g p a * bas g q a) = -∑ a ∈ range 4, ZZ a * nu g p q a
    rw [integral_finsetSum _ (by intros;/-> a✝ : i✝ ∈ range 4  ⊢ Integrable (fun a => ZZ i✝ / ‖a - !₂[XX g i✝ 0, XX g i✝ 1, XX g i✝ 2]‖ * (bas g p a * bas g q a)) volume -/ fun_prop)]
    --> ⊢ -∑ i ∈ range 4, ∫ (a : Space), … = -∑ a ∈ range 4, ZZ a * nu g p q a
    refine congrArg _ (sum_congr rfl fun a _=>?_)
    --> a : ℕ;  x✝ : a ∈ range 4
    --> ⊢ ∫ (a_1 : Space), ZZ a / ‖a_1 - !₂[XX g a 0, XX g a 1, XX g a 2]‖ * (bas g p a_1 * bas g q a_1) = ZZ a * nu g p q a
    simp only [div_eq_mul_one_div (ZZ a),mul_assoc,integral_const_mul]
    --> ⊢ ZZ a * ∫ (a_1 : Space), 1 / … * (bas g p a_1 * bas g q a_1) = ZZ a * nu g p q a
    rw [bas,bas,gto_coulomb (ep hp hq)]
    --> ⊢ ZZ a * (2 * Real.pi / (ex g p + ex g q) * hermiteSum (ex g p) (WithLp.toLp 2 fun k => ce g p ↑k) (fun x => 0) (ex g q) (WithLp.toLp 2 fun k => ce g q ↑k) (fun x => 0) fun t => hermiteCoulomb 0 (ex g p + ex g q) t (productCentre (ex g p) (WithLp.toLp 2 fun k => ce g p ↑k) (ex g q) (WithLp.toLp 2 fun k => ce g q ↑k) - !₂[XX g a 0, XX g a 1, XX g a 2])) = ZZ a * nu g p q a
    simp only [hermiteSum,zero_add,sum_range_one,hermiteCoulomb_eq];rfl
  --> ⊢ ∑ p ∈ range 60, ∑ q ∈ range 60, ∑ r ∈ range 60, ∑ s ∈ range 60, ((PP g p q + QQ g p q) * (PP g r s + QQ g r s) - PP g p s * PP g q r - QQ g p s * QQ g q r) * ∫ (y : Space) (z : Space), (bas g p * bas g q) y * (bas g r * bas g s) z / ‖y - z‖ = ∑ p ∈ range 60, ∑ q ∈ range 60, ∑ r ∈ range 60, ∑ s ∈ range 60, ((PP g p q + QQ g p q) * (PP g r s + QQ g r s) - PP g p s * PP g q r - QQ g p s * QQ g q r) * er g p q r s
  · refine sum_congr rfl fun p hp=>sum_congr rfl fun q hq=>sum_congr rfl fun r hr=>sum_congr rfl fun s hs=>congrArg _ ?_
    --> p : ℕ;  hp : p ∈ range 60;  q : ℕ;  hq : q ∈ range 60;  r : ℕ;  hr : r ∈ range 60;  s : ℕ
    --> hs : s ∈ range 60
    --> ⊢ ∫ (y : Space) (z : Space), (bas g p * bas g q) y * (bas g r * bas g s) z / ‖y - z‖ = er g p q r s
    rw [mem_range] at hp hq hr hs
    --> hp : p < 60;  hq : q < 60;  hr : r < 60;  hs : s < 60
    simp only [Pi.mul_apply,bas]
    --> ⊢ ∫ (y : Space) (z : Space), gto (ex g p) (WithLp.toLp 2 fun k => ce g p ↑k) (fun x => 0) y * gto (ex g q) (WithLp.toLp 2 fun k => ce g q ↑k) (fun x => 0) y * (gto (ex g r) (WithLp.toLp 2 fun k => ce g r ↑k) (fun x => 0) z * gto (ex g s) (WithLp.toLp 2 fun k => ce g s ↑k) (fun x => 0) z) / ‖y - z‖ = er g p q r s
    rw [gto_repulsion (ep hp hq) (ep hr hs)]
    simp [hermiteSum,hermiteCoulomb_eq,er,Numerics.hs,ee,pr,pc,productCentre]
end
end

-- Module L
def L.Facts : Prop :=
  (∀ «g» : ℕ, «g» < (2 : ℕ) → (∀ «i» : ℕ, «i» < (17 : ℕ) → ((0 : ℝ) < (Numerics.«par» «g» «i»)))) ∧
  (∀ «g» : ℕ, «g» < (2 : ℕ) → (∀ «a» : ℕ, «a» < (4 : ℕ) → ((Numerics.«edge» «g» «a» (0 : ℕ)) = (0 : ℝ)))) ∧
  (∀ «g» : ℕ, «g» < (2 : ℕ) → (∀ «i» : ℕ, «i» < (301 : ℕ) → ((((0 : … (the rest restates the numerics in Lean)
section
noncomputable section
open QM Numerics Finset Real
def Gd (V:Space→ℝ) (C:ℝ):Prop := Weight V ∧ ∃ (n:ℕ) (w:Fin n→ℝ) (f:Fin n→Space→ℝ),(∀a,0≤w a)∧(∀a,Rapid (f a))∧ (∑a,w a*∫x,f a x^2)≤C ∧ ∀u,Test u→0≤form₁ V u u+∑a,w a*(∫x,f a x*u x)^2
def nx (z a r v:ℝ):ℝ:=sn a r*(-z/r+z^2/8)+(1-sn a r)*v+2*a^2*(th a r*(r^2*th a r))
lemma gd0:Gd (fun _=>0) 0:=by
  refine ⟨by fun_prop,0,0,0,by simp,by simp,by simp,fun u _=>?_⟩
  --> u : Space → ℝ;  x✝ : Test u
  --> ⊢ 0 ≤ form₁ (fun x => 0) u u + ∑ a, 0 a * (∫ (x : Space), 0 a x * u x) ^ 2
  simp [form₁,←sq];/-> ⊢ 0 ≤ ∫ (x : Space), ∑ x_1, pd (unit x_1) u x ^ 2 / 2 -/ positivity
lemma Gd.step {V C} (h:Gd V C) {z a:ℝ} (hz:0<z) (ha:0<a) (R:Space):Gd (fun x=>nx z a ‖x-R‖ (V x)) (3/8*z^2+C):=by
  obtain ⟨hV,n,w,f,hw,hf,hC,H⟩:=h
  --> hV : Weight V;  n : ℕ;  w : Fin n → ℝ;  f : Fin n → Space → ℝ;  hw : ∀ (a : Fin n), 0 ≤ w a
  --> hf : ∀ (a : Fin n), Rapid (f a);  hC : ∑ a, w a * ∫ (x : Space), f a x ^ 2 ≤ C
  --> H : ∀ (u : Space → ℝ), Test u → 0 ≤ form₁ V u u + ∑ a, w a * (∫ (x : Space), f a x * u x) ^ 2
  obtain ⟨t,ht⟩:∃t:Space→ℝ,t=fun x=>π/2*exp (-a*‖x-R‖^2):=⟨_,rfl⟩
  have te (x):th a ‖x-R‖=t x:=by rw [ht];/-> ⊢ th a ‖x - R‖ = (fun x => π / 2 * rexp (-a * ‖x - R‖ ^ 2)) x -/ rfl
  have T:Tempered t:=by rw [ht];/-> ⊢ Tempered fun x => π / 2 * rexp (-a * ‖x - R‖ ^ 2) -/ fun_prop (disch:=positivity)
  have N:ContDiff ℝ (⊤:ℕ∞) fun x:Space=>‖x-R‖^2:=(contDiff_id.sub contDiff_const).norm_sq ℝ
  have S:ContDiff ℝ (⊤:ℕ∞) t:=ht ▸ contDiff_const.mul (contDiff_const.mul N).exp
  have D:Differentiable ℝ t:=S.differentiable (by simp)
  have dt (k x):pd (QM.unit k) t x= -2*a*t x*(x k-R k):=by
    have:=pd_comp (v:=QM.unit k) (f:=fun x:Space=>‖x-R‖^2) ((((hasDerivAt_id' (‖x-R‖^2)).const_mul (-a)).exp).const_mul (π/2)) (N.differentiable (by simp) x)
    --> this : pd (unit k) (fun y => π / 2 * rexp (-a * ‖y - R‖ ^ 2)) x = π / 2 * (rexp (-a * ‖x - R‖ ^ 2) * (-a * 1)) * pd (unit k) (fun x => ‖x - R‖ ^ 2) x
    rw [ht,this,pd_norm_sq];/-> ⊢ π / 2 * (rexp (-a * ‖x - R‖ ^ 2) * (-a * 1)) * (2 * (x.ofLp k - R.ofLp k)) = -2 * a * (fun x => π / 2 * rexp (-a * ‖x - R‖ ^ 2)) x * (x.ofLp k - R.ofLp k) -/ ring
  have ss:=T.sin.slow
  --> ss : Slow fun x => sin (t x)
  have cs:=T.cos.slow
  --> cs : Slow fun x => cos (t x)
  have W:Weight fun x=>nx z a ‖x-R‖ (V x):=by simp only [nx,sn,te];/-> ⊢ Weight fun x => sin (t x) ^ 2 * (-z / ‖x - R‖ + z ^ 2 / 8) + (1 - sin (t x) ^ 2) * V x + 2 * a ^ 2 * (t x * (‖x - R‖ ^ 2 * t x)) -/ fun_prop
  have m:((0,0,0):ℕ×ℤ×ℕ)∈hydrogenShells 1:=by decide
  obtain ⟨b,hb⟩:∃b:Space→ℝ,∀x,hydrogenState z (0,0,0) (x-R)=b x:=⟨_,fun _=>rfl⟩
  have rb:Rapid b:=by rw [←funext hb];simp only [hydrogenState_zero hz];/-> ⊢ Rapid fun x => √(z ^ 3 / π) * rexp (-z * ‖x - R‖) -/ fun_prop (disch:=positivity)
  have b1:∫x,b x^2=1:=by
    simp only [←hb]
    --> ⊢ ∫ (x : Space), hydrogenState z (0, 0, 0) (x - R) ^ 2 = 1
    rw [integral_sub_right_eq_self (fun x=>hydrogenState z (0,0,0) x^2)]
    --> ⊢ ∫ (x : Space), hydrogenState z (0, 0, 0) x ^ 2 ∂volume = 1
    simpa [sq] using hydrogenState_orthonormal hz m m
  have le (s f:Space→ℝ) (h:∀x,s x^2≤1) (r:Rapid f):∫x,(f x*s x)^2≤∫x,f x^2:=
    integral_mono_of_nonneg (.of_forall fun x=>sq_nonneg _) (by fun_prop) (.of_forall fun x=>by dsimp only;/-> hf : ∀ (a : Fin n), Rapid (f✝ a);  hC : ∑ a, w a * ∫ (x : Space), f✝ a x ^ 2 ≤ C;  H : ∀ (u : Space → ℝ), Test u → 0 ≤ form₁ V u u + ∑ a, w a * (∫ (x : Space), f✝ a x * u x) ^ 2;  s f : Space → ℝ;  h : ∀ (x : Space), s x ^ 2 ≤ 1;  r : Rapid f;  x : Space  ⊢ (f x * s x) ^ 2 ≤ f x ^ 2 -/ nlinarith [h x,sq_nonneg (f x)])
  refine ⟨W,n+1,Fin.cons (3/8*z^2) w,Fin.cons (fun x=>b x*sin (t x)) (fun i x=>f i x*cos (t x)),?_,?_,?_,?_⟩
  --> ⊢ ∀ (a : Fin (n + 1)), 0 ≤ Fin.cons (3 / 8 * z ^ 2) w a
  all_goals simp only [Fin.forall_fin_succ,Fin.sum_univ_succ,Fin.cons_zero,Fin.cons_succ]
  --> ⊢ 0 ≤ 3 / 8 * z ^ 2 ∧ ∀ (i : Fin n), 0 ≤ w i
  · exact ⟨by positivity,hw⟩
  --> ⊢ (Rapid fun x => b x * sin (t x)) ∧ ∀ (i : Fin n), Rapid fun x => f i x * cos (t x)
  · exact ⟨by fun_prop,fun i=>by have:=hf i;/-> i : Fin n;  this : Rapid (f i) -/ fun_prop⟩
  --> ⊢ (3 / 8 * z ^ 2 * ∫ (x : Space), (b x * sin (t x)) ^ 2) + ∑ x, w x * ∫ (x_1 : Space), (f x x_1 * cos (t x_1)) ^ 2 ≤ 3 / 8 * z ^ 2 + C
  · refine add_le_add (mul_le_of_le_one_right (by positivity) ((le _ _ (fun _=>sin_sq_le_one _) rb).trans b1.le)) (le_trans (sum_le_sum fun i _=>?_) hC)
    --> i : Fin n;  x✝ : i ∈ univ
    --> ⊢ w i * ∫ (x : Space), (f i x * cos (t x)) ^ 2 ≤ w i * ∫ (x : Space), f i x ^ 2
    exact mul_le_mul_of_nonneg_left (le _ _ (fun _=>cos_sq_le_one _) (hf i)) (hw i)
  --> ⊢ ∀ (u : Space → ℝ), Test u → 0 ≤ form₁ (fun x => nx z a ‖x - R‖ (V x)) u u + (3 / 8 * z ^ 2 * (∫ (x : Space), b x * sin (t x) * u x) ^ 2 + ∑ x, w x * (∫ (x_1 : Space), f x x_1 * cos (t x_1) * u x_1) ^ 2)
  intro u hu
  --> u : Space → ℝ;  hu : Test u
  have u1:=hu.smooth_mul S.sin
  --> u1 : Test fun x => sin (t x) * u x
  have u2:=hu.smooth_mul S.cos
  --> u2 : Test fun x => cos (t x) * u x
  have A:=hydrogen_shells hz R 1 u1
  --> A : (bohrLevel z 1 * ∫ (x : Space), (sin (t x) * u x) ^ 2) - ∑ q ∈ hydrogenShells 1, (bohrLevel z 1 - bohrLevel z (q.2.2 + q.1)) * (∫ (x : Space), hydrogenState z q (x - R) * (sin (t x) * u x)) ^ 2 ≤ form₁ (fun x => -z / ‖x - R‖) (fun x => sin (t x) * u x) fun x => sin (t x) * u x
  have B:=H _ u2
  --> B : 0 ≤ (form₁ V (fun x => cos (t x) * u x) fun x => cos (t x) * u x) + ∑ a, w a * (∫ (x : Space), f a x * (cos (t x) * u x)) ^ 2
  rw [show hydrogenShells 1={(0,0,0)} by decide] at A
  --> A : … - ∑ q ∈ {(0, 0, 0)}, … ≤ …
  simp only [sum_singleton,hb,bohrLevel] at A
  --> A : (-(z / (↑1 + 1)) ^ 2 / 2 * …) - (-(z / (↑1 + 1)) ^ 2 / 2 - -(z / (↑(0 + 0) + 1)) ^ 2 / 2) * (∫ (x : Space), b x * (sin (t x) * u x)) ^ 2 ≤ …
  have E:form₁ (fun x=>nx z a ‖x-R‖ (V x)) u u=form₁ (fun x=> -z/‖x-R‖) (fun x=>sin (t x)*u x) (fun x=>sin (t x)*u x)+form₁ V (fun x=>cos (t x)*u x) (fun x=>cos (t x)*u x)+z^2/8*∫x,(sin (t x)*u x)^2:=by
    unfold form₁
    rw [←integral_const_mul,←integral_add (by fun_prop) (by fun_prop),←integral_add (by fun_prop) (by fun_prop)]
    congr 1;ext x
    --> x : Space  ⊢ (long)
    simp (disch:=fun_prop) only [pd_mul]
    simp only [pd_comp (hasDerivAt_sin _) (D x),pd_comp (hasDerivAt_cos _) (D x),dt,nx,sn,te,EuclideanSpace.real_norm_sq_eq,Fin.sum_univ_three,PiLp.sub_apply]
    ring_nf;simp only [cos_sq'];ring
  simp only [mul_assoc]
  --> ⊢ 0 ≤ … + (3 / 8 * (z ^ 2 * (∫ (x : Space), b x * (sin (t x) * u x)) ^ 2) + ∑ x, w x * (∫ (x_1 : Space), f x x_1 * (cos (t x_1) * u x_1)) ^ 2)
  norm_num at A
  --> A : -(z / 2) ^ 2 / 2 * … ≤ (form₁ (fun x => -z / ‖x - R‖) (fun x => sin (t x) * u x) fun x => sin (t x) * u x) + (-(z / 2) ^ 2 / 2 - -z ^ 2 / 2) * …
  linarith
def ok (g a i:ℕ) (p:ℝ):Prop:=0<edge g a i∨0≤kk g a i p
def tr (g a i b j:ℕ):Prop:=(nb b≤j∨edge g a i≤edge g b (j+1)+DD g a b+1e-7)∧(nb a ≤ i∨edge g b j≤edge g a (i+1)+DD g a b+1e-7)∧(nb a ≤ i∨nb b≤j∨DD g a b≤edge g a (i+1)+edge g b (j+1)+1e-7)
def Bin (g a i:ℕ) (r:ℝ):Prop:=0≤edge g a i∧edge g a i ≤ r∧(i<nb a→ r≤edge g a (i+1))
lemma bin {g a r} (h:edge g a 0=0) (hr:0<r):∃i<nb a+1,Bin g a i r ∨ edge g a i<0:=by
  have k (n:ℕ):∃i<n+1,edge g a i ≤ r∧(i<n→ r≤edge g a (i+1)):=by
    induction n with
    --> ⊢ ∃ i < 0 + 1, edge g a i ≤ r ∧ (i < 0 → r ≤ edge g a (i + 1))
    | zero=>exact ⟨0,by simp,by linarith,by simp⟩
    | succ n ih=>
      --> ih : ∃ i < n + 1, edge g a i ≤ r ∧ (i < n → r ≤ edge g a (i + 1))
      --> ⊢ ∃ i < n + 1 + 1, edge g a i ≤ r ∧ (i < n + 1 → r ≤ edge g a (i + 1))
      obtain ⟨i,a1,b,c⟩:=ih
      --> i : ℕ;  a1 : i < n + 1;  b : edge g a i ≤ r;  c : i < n → r ≤ edge g a (i + 1)
      by_cases q:edge g a (n+1) ≤ r
      --> q : edge g a (n + 1) ≤ r
      · exact ⟨n+1,by omega,q,by simp⟩
      --> q : ¬edge g a (n + 1) ≤ r
      · exact ⟨i,by omega,b,by grind⟩
  obtain ⟨i,x,y⟩:=k (nb a)
  --> i : ℕ;  x : i < nb a + 1;  y : edge g a i ≤ r ∧ (i < nb a → r ≤ edge g a (i + 1))
  exact ⟨i,x,(le_or_gt 0 _).imp (fun h=>⟨h,y⟩) id⟩
lemma thp (a r):0<th a r:=by unfold th;/-> ⊢ 0 < π / 2 * rexp (-a * r ^ 2) -/ positivity
lemma thm {a r s:ℝ} (h:0<a) (p:0 ≤ r) (q:r ≤ s):th a s≤th a r:=by
  simp only [th,neg_mul];/-> ⊢ π / 2 * rexp (-(a * s ^ 2)) ≤ π / 2 * rexp (-(a * r ^ 2)) -/ gcongr
lemma snm {a r s:ℝ} (h:0<a) (p:0 ≤ r) (q:r ≤ s):sn a s ≤ sn a r:=by
  have A:=thm h p q
  --> A : th a s ≤ th a r
  have B:th a r≤π/2:=by simpa [th] using thm h le_rfl p
  have C:=thp a s
  --> C : 0 < th a s
  exact pow_le_pow_left₀ (sin_nonneg_of_nonneg_of_le_pi C.le (by linarith)) (sin_le_sin_of_le_of_le_pi_div_two (by linarith) B A) 2
def vv (g a:ℕ) (r:ℝ):=par g (8+a)*softCoulomb (1/√(par g 16+par g (12+a))) r-ZZ a/r
lemma cell {g a i r l q} {p:ℝ} (P:∀i<17,0<par g i) (b:Bin g a i r) (hr:0<r) (o:ok g a i l) (h:0≤p∧l≤p∧p≤q) (ha:a<4:=by omega):
    (0≤p*(1-sn (par g (4+a)) r)∧l*(1-sH g a i)≤p*(1-sn (par g (4+a)) r)∧p*(1-sn (par g (4+a)) r)≤q*(1-sL g a i))∧tm g a i l q≤vv g a r-p*nx (par g a) (par g (4+a)) r 0:=by
  obtain ⟨p0,p1,p2⟩:=h
  --> p0 : 0 ≤ p;  p1 : l ≤ p;  p2 : p ≤ q
  obtain ⟨b0,b1,b2⟩:=b
  --> b0 : 0 ≤ edge g a i;  b1 : edge g a i ≤ r;  b2 : i < nb a → r ≤ edge g a (i + 1)
  have z:=P a (by omega)
  --> z : 0 < par g a
  have al:=P (4+a) (by omega)
  --> al : 0 < par g (4 + a)
  have s0:0 ≤ sL g a i:=by unfold sL sn;/-> ⊢ 0 ≤ if i < nb a then sin (th (par g (4 + a)) (edge g a (i + 1))) ^ 2 else 0 -/ positivity
  have s1:sL g a i ≤ sn (par g (4+a)) r:=by
    unfold sL;split_ifs with h
    --> h : i < nb a  ⊢ sn (par g (4 + a)) (edge g a (i + 1)) ≤ sn (par g (4 + a)) r
    exacts [snm al hr.le (b2 h),sq_nonneg _]
  have s2:sn (par g (4+a)) r ≤ sH g a i∧sH g a i≤1:=by
    unfold sH;split_ifs
    --> h✝ : i = 0  ⊢ sn (par g (4 + a)) r ≤ 1 ∧ 1 ≤ 1
    exacts [⟨sin_sq_le_one _,le_rfl⟩,⟨snm al b0 b1,sin_sq_le_one _⟩]
  obtain ⟨s2,s3⟩:=s2
  --> s2 : sn (par g (4 + a)) r ≤ sH g a i;  s3 : sH g a i ≤ 1
  refine ⟨⟨by nlinarith,by nlinarith,by nlinarith⟩,?_⟩
  --> ⊢ tm g a i l q ≤ vv g a r - p * nx (par g a) (par g (4 + a)) r 0
  have K:kk g a i l≤p*sn (par g (4+a)) r*par g a-ZZ a:=by unfold kk;/-> ⊢ l * sL g a i * par g a - ZZ a ≤ p * sn (par g (4 + a)) r * par g a - ZZ a -/ gcongr
  have A:dv g a i (kk g a i l)≤kk g a i l/r:=by
    unfold dv;split_ifs with h j
    --> h : 0 ≤ kk g a i l;  j : i < nb a  ⊢ kk g a i l / edge g a (i + 1) ≤ kk g a i l / r
    · gcongr;/-> ⊢ r ≤ edge g a (i + 1) -/ exact b2 j
    --> h : 0 ≤ kk g a i l;  j : ¬i < nb a  ⊢ 0 ≤ kk g a i l / r
    · positivity
    --> h : ¬0 ≤ kk g a i l  ⊢ kk g a i l / edge g a i ≤ kk g a i l / r
    · rw [div_le_div_iff₀ (Or.resolve_right o h) hr];/-> ⊢ kk g a i l * r ≤ kk g a i l * edge g a i -/ nlinarith
  have A:=A.trans (div_le_div_of_nonneg_right K hr.le)
  --> A : dv g a i (kk g a i l) ≤ (p * sn (par g (4 + a)) r * par g a - ZZ a) / r
  have t0:=thp (par g (4+a)) r
  --> t0 : 0 < th (par g (4 + a)) r
  have t1:=thm al b0 b1
  --> t1 : th (par g (4 + a)) r ≤ th (par g (4 + a)) (edge g a i)
  have t2:=t0.trans_le t1
  --> t2 : 0 < th (par g (4 + a)) (edge g a i)
  have L:r^2*th (par g (4+a)) r≤lH g a i:=by
    unfold lH;split_ifs with h
    --> h : i < nb a  ⊢ r ^ 2 * th (par g (4 + a)) r ≤ edge g a (i + 1) ^ 2 * th (par g (4 + a)) (edge g a i)
    · have:=b2 h;/-> this : r ≤ edge g a (i + 1) -/ gcongr
    --> h : ¬i < nb a  ⊢ r ^ 2 * th (par g (4 + a)) r ≤ π / 2 / par g (4 + a)
    · rw [le_div_iff₀ al,th,neg_mul,exp_neg]
      --> ⊢ r ^ 2 * (π / 2 * (rexp (par g (4 + a) * r ^ 2))⁻¹) * par g (4 + a) ≤ π / 2
      have:par g (4+a)*r^2/exp (par g (4+a)*r^2)≤1:=(div_le_one (exp_pos _)).2 (by linarith [add_one_le_exp (par g (4+a)*r^2)])
      linear_combination (π/2)*this
  have B:p*(sn (par g (4+a)) r*(par g a^2/8)+2*par g (4+a)^2*(th (par g (4+a)) r*(r^2*th (par g (4+a)) r)))≤q*bH g a i:=by
    have:=s0.trans s1
    --> this : 0 ≤ sn (par g (4 + a)) r
    have:=p0.trans p2
    --> this : 0 ≤ q
    unfold bH;/-> ⊢ … ≤ q * (sH g a i * (par g a ^ 2 / 8) + 2 * par g (4 + a) ^ 2 * (th (par g (4 + a)) (edge g a i) * lH g a i)) -/ gcongr
  have U:uL g a i≤par g (8+a)*softCoulomb (1/√(par g 16+par g (12+a))) r:=by
    refine mul_le_mul_of_nonneg_left ?_ (P _ (by omega)).le
    --> ⊢ (if i < nb a then sc (1 / √(par g 16 + par g (12 + a))) (edge g a (i + 1)) else 0) ≤ …
    split_ifs with h
    --> h : i < nb a
    --> ⊢ sc (1 / √(par g 16 + par g (12 + a))) (edge g a (i + 1)) ≤ softCoulomb (1 / √(par g 16 + par g (12 + a))) r
    · rw [sc,←softCoulomb_eq_boys]
      --> ⊢ softCoulomb (1 / √(par g 16 + par g (12 + a))) (edge g a (i + 1)) ≤ …
      refine mul_le_mul_of_nonneg_left (intervalIntegral.integral_mono (by positivity) (Continuous.intervalIntegrable (by fun_prop) _ _) (Continuous.intervalIntegrable (by fun_prop) _ _) fun t=>?_) (by positivity)
      --> t : ℝ  ⊢ rexp (-t ^ 2 * edge g a (i + 1) ^ 2) ≤ rexp (-t ^ 2 * r ^ 2)
      have:=b2 h
      --> this : r ≤ edge g a (i + 1)
      simp only [neg_mul];/-> ⊢ rexp (-(t ^ 2 * edge g a (i + 1) ^ 2)) ≤ rexp (-(t ^ 2 * r ^ 2)) -/ gcongr
    --> h : ¬i < nb a  ⊢ 0 ≤ softCoulomb (1 / √(par g 16 + par g (12 + a))) r
    · exact softCoulomb_nonneg (by positivity) _
  unfold tm vv nx
  --> ⊢ dv g a i (kk g a i l) - q * bH g a i + uL g a i ≤ par g (8 + a) * softCoulomb (1 / √(par g 16 + par g (12 + a))) r - ZZ a / r - p * (sn (par g (4 + a)) r * (-par g a / r + par g a ^ 2 / 8) + (1 - sn (par g (4 + a)) r) * 0 + 2 * par g (4 + a) ^ 2 * (th (par g (4 + a)) r * (r ^ 2 * th (par g (4 + a)) r)))
  linear_combination A+B+U
lemma dd (g a b):DD g a b=‖RR g a-RR g b‖:=by
  unfold DD;split_ifs with h
  --> h : a = b  ⊢ 0 = ‖RR g a - RR g b‖
  · simp [h]
  --> h : ¬a = b  ⊢ √(∑ k ∈ range 3, (XX g a k - XX g b k) ^ 2) = ‖RR g a - RR g b‖
  · simp [RR,EuclideanSpace.norm_eq,Fin.sum_univ_three,sum_range_succ]
lemma tri {g a b i j x} (A:Bin g a i ‖x-RR g a‖) (B:Bin g b j ‖x-RR g b‖):tr g a i b j:=by
  have p:=dist_triangle x (RR g a) (RR g b)
  --> p : dist x (RR g b) ≤ dist x (RR g a) + dist (RR g a) (RR g b)
  have q:=dist_triangle_right x (RR g a) (RR g b)
  --> q : dist x (RR g a) ≤ dist x (RR g b) + dist (RR g a) (RR g b)
  have r:=dist_triangle_left (RR g a) (RR g b) x
  --> r : dist (RR g a) (RR g b) ≤ dist x (RR g a) + dist x (RR g b)
  simp only [dist_eq_norm,←dd] at p q r
  --> p : ‖x - RR g b‖ ≤ ‖x - RR g a‖ + DD g a b;  q : ‖x - RR g a‖ ≤ ‖x - RR g b‖ + DD g a b
  --> r : DD g a b ≤ ‖x - RR g a‖ + ‖x - RR g b‖
  simp only [tr,or_iff_not_imp_left,not_le]
  --> ⊢ (j < nb b → edge g a i ≤ edge g b (j + 1) + DD g a b + 1e-7) ∧ (i < nb a → edge g b j ≤ edge g a (i + 1) + DD g a b + 1e-7) ∧ (i < nb a → j < nb b → DD g a b ≤ edge g a (i + 1) + edge g b (j + 1) + 1e-7)
  exact ⟨fun h=>by linarith [B.2.2 h,A.2.1],fun h=>by linarith [A.2.2 h,B.2.1],fun h k=>by linarith [A.2.2 h,B.2.2 k]⟩
lemma indi {p:Prop} {_:Decidable p} (h:(0:ℝ)<((if p then 1 else 0:ℕ):ℝ)):p:=by by_contra n;/-> n : ¬p  ⊢ False -/ simp [n] at h
def ny (g a:ℕ) (x:Space):=nx (par g a) (par g (4+a)) ‖x-RR g a‖
def pot (g:ℕ) (x:Space):=ny g 3 x (ny g 2 x (ny g 0 x (ny g 1 x 0)))
lemma point (h:L.Facts) {g} (hg:g<2) (x) (r:∀a,0<‖x-RR g a‖):pot g x+par g 17≤∑a∈range 4,vv g a ‖x-RR g a‖:=by
  have P:=h.1 g hg
  --> P : ∀ i < 17, 0 < par g i
  have b (a) (ha:a<4):∃i<nb a+1,Bin g a i ‖x-RR g a‖:=by
    obtain ⟨i,p,q⟩:=bin (h.2.1 g hg a ha) (r a)
    --> i : ℕ;  p : i < nb a + 1;  q : Bin g a i ‖x - RR g a‖ ∨ edge g a i < 0
    exact ⟨i,p,q.resolve_right (h.2.2.2.1 g hg a ha i (by unfold nb at p;split_ifs at p <;> omega)).not_gt⟩
  obtain ⟨i,hi,I⟩:=b 3 (by omega)
  --> i : ℕ;  hi : i < nb 3 + 1;  I : Bin g 3 i ‖x - RR g 3‖
  obtain ⟨j,hj,J⟩:=b 2 (by omega)
  --> j : ℕ;  hj : j < nb 2 + 1;  J : Bin g 2 j ‖x - RR g 2‖
  obtain ⟨k,hk,K⟩:=b 0 (by omega)
  --> k : ℕ;  hk : k < nb 0 + 1;  K : Bin g 0 k ‖x - RR g 0‖
  obtain ⟨l,hl,L⟩:=b 1 (by omega)
  --> l : ℕ;  hl : l < nb 1 + 1;  L : Bin g 1 l ‖x - RR g 1‖
  have a:=h.2.2.1 g hg i hi
  have b:=(a.2 j hj).neg_resolve_left (tri I J)
  have c:=(b.2 k hk).neg_resolve_left ⟨tri I K,tri J K⟩
  --> c : (0 < edge g 0 k ∨ 0 ≤ kk g 0 k (1 * (1 - sH g 3 i) * (1 - sH g 2 j))) ∧ 0 < inn g i j k (1 * (1 - sH g 3 i) * (1 - sH g 2 j) * (1 - sH g 0 k)) (1 * (1 - sL g 3 i) * (1 - sL g 2 j) * (1 - sL g 0 k)) (tm g 3 i 1 1 + tm g 2 j (1 * (1 - sH g 3 i)) (1 * (1 - sL g 3 i)) + tm g 0 k (1 * (1 - sH g 3 i) * (1 - sH g 2 j)) (1 * (1 - sL g 3 i) * (1 - sL g 2 j)))
  have d:=(indi c.2 l hl).neg_resolve_left ⟨tri I L,tri J L,tri K L⟩
  --> d : (0 < edge g 1 l ∨ 0 ≤ kk g 1 l (1 * (1 - sH g 3 i) * (1 - sH g 2 j) * (1 - sH g 0 k))) ∧ par g 17 ≤ tm g 3 i 1 1 + tm g 2 j (1 * (1 - sH g 3 i)) (1 * (1 - sL g 3 i)) + tm g 0 k (1 * (1 - sH g 3 i) * (1 - sH g 2 j)) (1 * (1 - sL g 3 i) * (1 - sL g 2 j)) + tm g 1 l (1 * (1 - sH g 3 i) * (1 - sH g 2 j) * (1 - sH g 0 k)) (1 * (1 - sL g 3 i) * (1 - sL g 2 j) * (1 - sL g 0 k))
  have A:=cell P I (r _) a.1 ⟨zero_le_one,le_rfl,le_rfl⟩
  --> A : (0 ≤ 1 * (1 - sn (par g (4 + 3)) ‖x - RR g 3‖) ∧ 1 * (1 - sH g 3 i) ≤ 1 * (1 - sn (par g (4 + 3)) ‖x - RR g 3‖) ∧ 1 * (1 - sn (par g (4 + 3)) ‖x - RR g 3‖) ≤ 1 * (1 - sL g 3 i)) ∧ tm g 3 i 1 1 ≤ vv g 3 ‖x - RR g 3‖ - 1 * nx (par g 3) (par g (4 + 3)) ‖x - RR g 3‖ 0
  have B:=cell P J (r _) b.1 A.1
  have C:=cell P K (r _) c.1 B.1
  have D:=cell P L (r _) d.1 C.1
  refine (add_le_add le_rfl (d.2.trans (add_le_add (add_le_add (add_le_add A.2 B.2) C.2) D.2))).trans (le_of_eq ?_)
  simp only [pot,ny,nx,sum_range_succ,sum_range_zero];ring
theorem lower (h:L.Facts) (g:ℕ) (hg:g<2):low g≤(mol g).groundEnergy:=by
  have P:=h.1 g hg
  --> P : ∀ i < 17, 0 < par g i
  have st {V C} (G:Gd V C) (a) (ha:a<4):=G.step (P a (by omega)) (P (4+a) (by omega)) (RR g a)
  --> st : ∀ {V : Space → ℝ} {C : ℝ}, Gd V C → ∀ a < 4, Gd (fun x => nx (par g a) (par g (4 + a)) ‖x - RR g a‖ (V x)) (3 / 8 * par g a ^ 2 + C)
  have G:Gd (pot g) _:=st (st (st (st gd0 1 (by omega)) 0 (by omega)) 2 (by omega)) 3 (by omega)
  --> G : Gd (pot g) (3 / 8 * par g 3 ^ 2 + (3 / 8 * par g 2 ^ 2 + (3 / 8 * par g 0 ^ 2 + (3 / 8 * par g 1 ^ 2 + 0))))
  obtain ⟨W,n,w,f,hw,hf,hC,H⟩:=G
  --> W : Weight (pot g);  n : ℕ;  w : Fin n → ℝ;  f : Fin n → Space → ℝ;  hw : ∀ (a : Fin n), 0 ≤ w a
  --> hf : ∀ (a : Fin n), Rapid (f a)
  --> hC : ∑ a, w a * ∫ (x : Space), f a x ^ 2 ≤ 3 / 8 * par g 3 ^ 2 + (3 / 8 * par g 2 ^ 2 + (3 / 8 * par g 0 ^ 2 + (3 / 8 * par g 1 ^ 2 + 0)))
  --> H : ∀ (u : Space → ℝ), Test u → 0 ≤ form₁ (pot g) u u + ∑ a, w a * (∫ (x : Space), f a x * u x) ^ 2
  have R:Regular (mol g):=regular_molecule _ _ _
  have W2:=R.weight
  --> W2 : Weight (mol g).potential
  refine R.le_groundEnergy_iff_states.2 fun u ⟨a,b,c,d⟩=>?_
  --> u : (Fin 15 → Space) → ℝ;  x✝ : (mol g).IsState u;  a : ContDiff ℝ (↑⊤) u;  b : HasCompactSupport u
  --> c : (mol g).Allowed u;  d : ∫ (x : Fin 15 → Space), u x ^ 2 = 1  ⊢ low g ≤ (mol g).energy u
  have T:Test u:=⟨a,b⟩
  have F (s):=filling_squares (up:=8) (e:=0) (t:=univ) s (by omega) c T W (fun a _=>hf a) (fun a _=>hw a) (by simpa using H)
  --> F : ∀ (s : ℕ), (↑(spinCount 15 8 s) * 0 - ∑ a, w a * ∫ (y : Space), f a y ^ 2) * ∫ (x : Config 15), u x ^ 2 ≤ ∑ i with spin 8 i = s, ((∫ (x : Config 15), gradSqOf i u x) / 2 + ∫ (x : Config 15), pot g (x i) * u x ^ 2)
  have A:=add_spins (F 0) (F 1)
  --> A : ((↑(spinCount 15 8 0) * 0 - ∑ a, w a * ∫ (y : Space), f a y ^ 2) * ∫ (x : Config 15), u x ^ 2) + (↑(spinCount 15 8 1) * 0 - ∑ a, w a * ∫ (y : Space), f a y ^ 2) * ∫ (x : Config 15), u x ^ 2 ≤ ∑ i, ((∫ (x : Config 15), gradSqOf i u x) / 2 + ∫ (x : Config 15), pot g (x i) * u x ^ 2)
  have B:∫x,((∑i,pot g (x i)*u x^2)+cst g*u x^2)≤∫x,(mol g).potential x*u x^2:=by
    refine integral_mono_ae (by fun_prop) (by fun_prop) ?_
    --> ⊢ (fun x => ∑ i, pot g (x i) * u x ^ 2 + cst g * u x ^ 2) ≤ᵐ[volume] fun x => (mol g).potential x * u x ^ 2
    have e:∀ᵐx:Config 15,∀i a,x i≠RR g a:=ae_all_iff.2 fun i=>ae_all_iff.2 fun a=>ae_particle (volume.ae_ne _) i
    filter_upwards [e,ae_distinct] with x e e2
    --> x : Fin 15 → Space;  e : ∀ (i : Fin 15) (a : ℕ), x i ≠ RR g a
    --> e2 : ∀ (i j : Fin 15), i ≠ j → x i ≠ x j
    --> ⊢ ∑ i, pot g (x i) * u x ^ 2 + cst g * u x ^ 2 ≤ (mol g).potential x * u x ^ 2
    rw [←sum_mul,←add_mul]
    --> ⊢ (∑ i, pot g (x i) + cst g) * u x ^ 2 ≤ (mol g).potential x * u x ^ 2
    refine mul_le_mul_of_nonneg_right ?_ (sq_nonneg _)
    --> ⊢ ∑ i, pot g (x i) + cst g ≤ (mol g).potential x
    have O:=(onsager_clouds x (w:=fun _=>par g 16) (fun _=>P _ (by omega)) (range 4) (fun a=>par g (8+a)) (RR g) (v:=fun a=>par g (12+a)) (fun a h=>P _ (by have:=mem_range.1 h;omega))).trans (sum_le_sum fun i _=>sum_le_sum fun j hj=>softCoulomb_le _ (norm_sub_pos_iff.2 (e2 i j (mem_Iio.1 hj).ne')))
    --> O : ∑ i, (∑ a ∈ range 4, par g (8 + a) * softCoulomb (1 / √(par g 16 + par g (12 + a))) ‖x i - RR g a‖ - 1 / √(2 * π * par g 16)) - (∑ a ∈ range 4, ∑ b ∈ range 4, par g (8 + a) * softCoulomb (1 / √(par g (12 + a) + par g (12 + b))) ‖RR g a - RR g b‖ * par g (8 + b)) / 2 ≤ ∑ i, ∑ i_1 < i, 1 / ‖x i - x i_1‖
    have Q:=sum_le_sum (s:=univ) fun i _=>point h hg (x i) fun a=>norm_sub_pos_iff.2 (e i a)
    --> Q : ∑ i, (pot g (x i) + par g 17) ≤ ∑ i, ∑ a ∈ range 4, vv g a ‖x i - RR g a‖
    simp only [mol,molecule,coulomb,sum_nucleiOf,nuclearRepulsion_nucleiOf,cst,nr,de,sc,←softCoulomb_eq_boys,dd,vv,RR,sum_add_distrib,sum_sub_distrib,sum_const,card_univ,Fintype.card_fin,nsmul_eq_mul,Nat.cast_ofNat] at O Q ⊢
    --> O : ∑ x_1, ∑ a ∈ range 4, par g (8 + a) * softCoulomb (1 / √(par g 16 + par g (12 + a))) ‖x x_1 - !₂[XX g a 0, XX g a 1, XX g a 2]‖ - 15 * (1 / √(2 * π * par g 16)) - (∑ a ∈ range 4, ∑ b ∈ range 4, par g (8 + a) * softCoulomb … ‖!₂[XX g a 0, XX g a 1, XX g a 2] - !₂[XX g b 0, XX g b 1, XX g b 2]‖ * par g (8 + b)) / 2 ≤ ∑ i, ∑ i_1 < i, 1 / ‖x i - x i_1‖
    --> Q : ∑ x_1, pot g (x x_1) + 15 * par g 17 ≤ ∑ x_1, ∑ x_2 ∈ range 4, par g (8 + x_2) * softCoulomb (1 / √(par g 16 + par g (12 + x_2))) ‖x x_1 - !₂[XX g x_2 0, XX g x_2 1, XX g x_2 2]‖ - ∑ x_1, ∑ x_2 ∈ range 4, ZZ x_2 / ‖x x_1 - !₂[XX g x_2 0, XX g x_2 1, XX g x_2 2]‖
    --> ⊢ (long)
    linarith only [O,Q]
  rw [integral_add (by fun_prop) (by fun_prop),integral_finsetSum _ (by intros;fun_prop),integral_const_mul,d] at B
  --> B : (∑ i, ∫ (a : Fin 15 → Space), pot g (a i) * u a ^ 2) + cst g * 1 ≤ …
  rw [energy_eq W2 T.trial]
  --> ⊢ low g ≤ ∑ i, (∫ (x : Config 15), gradSqOf i u x) / (2 * (mol g).mass i) + ∫ (x : Fin 15 → Space), (mol g).potential x * u x ^ 2
  simp only [d,sum_add_distrib] at A
  --> A : … * 1 + … * 1 ≤ ∑ x, (∫ (x_1 : Config 15), gradSqOf x u x_1) / 2 + ∑ x, ∫ (x_1 : Config 15), pot g (x_1 x) * u x_1 ^ 2
  simp only [show ∀i,(mol g).mass i=1 from fun _=>rfl,mul_one,low,sum_range_succ,sum_range_zero]
  --> ⊢ cst g - (0 + 3 / 4 * par g 0 ^ 2 + 3 / 4 * par g 1 ^ 2 + 3 / 4 * par g 2 ^ 2 + 3 / 4 * par g 3 ^ 2) ≤ ∑ x, (∫ (x_1 : Config 15), gradSqOf x u x_1) / 2 + …
  linarith
end
end

-- Module Main
def Main.Facts : Prop :=
  ((-(40.326 : ℝ)) < ((Numerics.«low» (0 : ℕ)) - (Numerics.«upp» (1 : ℕ)))) ∧
  (((Numerics.«upp» (0 : ℕ)) - (Numerics.«low» (1 : ℕ))) < (41.410 : ℝ)) ∧
  True
theorem Facts.U (h : _root_.Facts) : U.Facts :=
  ⟨h.1, h.2.1, trivial⟩
theorem Facts.L (h : _root_.Facts) : L.Facts :=
  ⟨h.2.2.1, h.2.2.2.1, h.2.2.2.2.1, h.2.2.2.2.2.1, trivial⟩
theorem Facts.Main (h : _root_.Facts) : Main.Facts :=
  ⟨h.2.2.2.2.2.2.1, h.2.2.2.2.2.2.2.1, trivial⟩
section
theorem main : Facts → Claim (-40.326) ∧ ¬Claim (41.410) := by
  intro h
  --> h : Facts
  have e:quantity=(mol 0).groundEnergy-(mol 1).groundEnergy:=rfl
  have a:=h.Main.1
  --> a : -40.326 < Numerics.low 0 - Numerics.upp 1
  have b:=h.Main.2.1
  --> b : Numerics.upp 0 - Numerics.low 1 < 41.410
  unfold Claim
  --> ⊢ -40.326 ≤ quantity ∧ ¬41.410 ≤ quantity
  constructor <;> linarith [upper h.U 0 (by omega),upper h.U 1 (by omega),lower h.L 0 (by omega),lower h.L 1 (by omega)]
end
```
